# H₈²⁺: excitation energy: bounds proved in Lean

## Problem

I want rigorous lower and upper bounds on an excitation energy, in hartree, of H₈²⁺ as a straight chain of 8 nuclei with neighbours about 5 bohr apart. It is the lowest energy among states with the symmetry ⁵Πg (total spin 2, orbital angular momentum ±1 about the axis, even under inversion), minus the lowest among states with the symmetry ⁵Σg⁺ (total spin 2, orbital angular momentum 0 about the axis, even under reflection in a plane that contains the axis, even under inversion). The Hamiltonian is the nonrelativistic Coulomb one, with fixed point nuclei, and the energy includes their repulsion. The Lean file below gives their positions in bohr.

## Result

The exact value is between -11.5038001 and 11.5038001.

## The claim in Lean 4

```lean
import Mathlib

open MeasureTheory

abbrev Space := EuclideanSpace ℝ (Fin 3)

/-- `N` quantum particles: their masses, their potential energy, and a condition on their wave function. -/
structure Particles (N : ℕ) where
  mass : Fin N → ℝ
  potential : (Fin N → Space) → ℝ
  Allowed : ((Fin N → Space) → ℝ) → Prop

def Particles.IsState {N : ℕ} (S : Particles N) (ψ : (Fin N → Space) → ℝ) : Prop :=
  ContDiff ℝ (⊤ : ℕ∞) ψ ∧ HasCompactSupport ψ ∧ S.Allowed ψ ∧ ∫ x, ψ x ^ 2 = 1

noncomputable def kinetic {N : ℕ} (mass : Fin N → ℝ) (ψ : (Fin N → Space) → ℝ)
    (x : Fin N → Space) : ℝ :=
  ∑ i, ∑ k, fderiv ℝ ψ x (Pi.single i (EuclideanSpace.single k 1)) ^ 2 / (2 * mass i)

noncomputable def Particles.energy {N : ℕ} (S : Particles N) (ψ : (Fin N → Space) → ℝ) : ℝ :=
  ∫ x, (kinetic S.mass ψ x + S.potential x * ψ x ^ 2)

noncomputable def Particles.groundEnergy {N : ℕ} (S : Particles N) : ℝ :=
  sInf (S.energy '' {ψ | S.IsState ψ})

/-- The Pauli principle for electrons, of which the first `up` have spin up and the rest spin down. -/
def Pauli {N : ℕ} (up : ℕ) (ψ : (Fin N → Space) → ℝ) : Prop :=
  ∀ i j : Fin N, i ≠ j → (i.val < up ↔ j.val < up) → ∀ x, ψ (x ∘ Equiv.swap i j) = -ψ x

/-- The Coulomb energy of electrons at `x`, among nuclei given as (charge, position). -/
noncomputable def coulomb {N : ℕ} (nuclei : List (ℝ × Space)) (x : Fin N → Space) : ℝ :=
  ∑ i, ((∑ j ∈ Finset.Iio i, 1 / ‖x i - x j‖) - (nuclei.map fun n => n.1 / ‖x i - n.2‖).sum)

/-- The Coulomb repulsion of the nuclei, with each pair counted once. -/
noncomputable def nuclearRepulsion : List (ℝ × Space) → ℝ
  | [] => 0
  | n :: rest => (rest.map fun m => n.1 * m.1 / ‖n.2 - m.2‖).sum + nuclearRepulsion rest

/-- `N` electrons, `up` of them with spin up, among fixed nuclei. -/
noncomputable def molecule (N up : ℕ) (nuclei : List (ℝ × Space)) : Particles N where
  mass _ := 1
  potential x := coulomb nuclei x + nuclearRepulsion nuclei
  Allowed := Pauli up

/-- The same particles, with a further condition on their wave function. -/
def Particles.restrict {N : ℕ} (S : Particles N) (P : ((Fin N → Space) → ℝ) → Prop) : Particles N :=
  { S with Allowed := fun ψ => S.Allowed ψ ∧ P ψ }

/-- The same particles, with `V` added to their potential energy. -/
def Particles.perturb {N : ℕ} (S : Particles N) (V : (Fin N → Space) → ℝ) : Particles N :=
  { S with potential := fun x => S.potential x + V x }

/-- The energy levels, by the min-max principle. They are counted from 0, with multiplicity. -/
noncomputable def Particles.level {N : ℕ} (S : Particles N) (k : ℕ) : ℝ :=
  sInf {E | ∃ ψ : Fin (k + 1) → (Fin N → Space) → ℝ, ∀ c : Fin (k + 1) → ℝ, ∑ a, c a ^ 2 = 1 →
    S.IsState (∑ a, c a • ψ a) ∧ S.energy (∑ a, c a • ψ a) ≤ E}

noncomputable def mean {N : ℕ} (f ψ : (Fin N → Space) → ℝ) : ℝ :=
  ∫ x, f x * ψ x ^ 2

/-- The value of `A` in the ground state, or its least value if there are several: the lower limit of
`A ψ` as the energy of `ψ` tends to the lowest. -/
noncomputable def Particles.groundValue {N : ℕ} (S : Particles N) (A : ((Fin N → Space) → ℝ) → ℝ) : ℝ :=
  sSup {a | ∃ ε > 0, ∀ ψ, S.IsState ψ → S.energy ψ ≤ S.groundEnergy + ε → a ≤ A ψ}

/-- Fock's condition that the spin can't be raised. With `Pauli up`, it makes the total spin exactly `up - N / 2`. -/
def PureSpin {N : ℕ} (up : ℕ) (ψ : (Fin N → Space) → ℝ) : Prop :=
  ∀ j : Fin N, up ≤ j.val → ∀ x, ψ x = ∑ i : Fin N with i.val < up, ψ (x ∘ Equiv.swap i j)

/-- Applying `g` to all the positions at once multiplies `ψ` by `s`. -/
def HasSign {N : ℕ} (g : Space → Space) (s : ℝ) (ψ : (Fin N → Space) → ℝ) : Prop :=
  ∀ x, ψ (g ∘ x) = s * ψ x

noncomputable def rotateAboutZ (θ : ℝ) (r : Space) : Space :=
  !₂[Real.cos θ * r 0 - Real.sin θ * r 1, Real.sin θ * r 0 + Real.cos θ * r 1, r 2]

/-- `ψ` combines only the total orbital angular momenta `m` and `-m` about the z axis. -/
def HasAxialMomentum {N : ℕ} (m : ℕ) (ψ : (Fin N → Space) → ℝ) : Prop :=
  ∀ θ x, ψ (rotateAboutZ θ ∘ x) + ψ (rotateAboutZ (-θ) ∘ x) = 2 * Real.cos (m * θ) * ψ x

noncomputable def nuclei : List (ℝ × Space) :=
  [(1, !₂[0, 0, -17.5]), (1, !₂[0, 0, -12.5]), (1, !₂[0, 0, -7.5]),
   (1, !₂[0, 0, -2.5]), (1, !₂[0, 0, 2.5]), (1, !₂[0, 0, 7.5]),
   (1, !₂[0, 0, 12.5]), (1, !₂[0, 0, 17.5])]

noncomputable def reference : Particles 6 :=
  (molecule 6 5 nuclei).restrict fun ψ =>
    PureSpin 5 ψ ∧
    HasAxialMomentum 0 ψ ∧
    HasSign (fun r => !₂[r 0, -r 1, r 2]) 1 ψ ∧
    HasSign (fun r => -r) 1 ψ

noncomputable def states : Particles 6 :=
  (molecule 6 5 nuclei).restrict fun ψ =>
    PureSpin 5 ψ ∧
    HasAxialMomentum 1 ψ ∧
    HasSign (fun r => -r) 1 ψ

noncomputable def quantity : ℝ :=
  states.groundEnergy - reference.groundEnergy

def Claim (bound : ℝ) : Prop :=
  bound ≤ quantity
```

## Numerical facts

These assertions were checked in ball arithmetic. The proof assumes them, as the proposition `Facts` about exact real numbers, with their definitions in the namespace `Numerics`. A body of `...` stands for an array in the certificate.

```python
def u(s: Real) -> Real:
    return 40/(40+s**4)
def w(s: Real) -> Real:
    return (1+min(0.125,u(s)))/max(2.8,s)
assert all(sum(w(max(0,abs(real(n)/10000-5*real(j))-0.0001)) for j in range(8))+sum(u(max(0,abs(real(n)/10000-5*real(j))-0.0001)) for j in range(8))**2/2 <= 1.9173 for n in range(350001))
```

## Proof

Comments that start with `-->` or `/->` are Lean's own output: what is new in the first goal and its hypotheses before the next tactic, apart from very long entries. In them, … is a subterm that hasn't changed since that goal or hypothesis was last shown.

```lean
set_option maxHeartbeats 2000000
noncomputable section
open Filter Topology Numerics
abbrev X := Fin 6 → Space
lemma up (a:ℝ):0≤u a:=by unfold u;/-> ⊢ 0 ≤ 40 / (40 + a ^ 4) -/ positivity
lemma um {a b:ℝ} (h:0≤a) (g:a≤b):u b≤u a:=by unfold u;/-> ⊢ 40 / (40 + b ^ 4) ≤ 40 / (40 + a ^ 4) -/ gcongr
lemma wm {a b:ℝ} (h:0≤a) (g:a≤b):w b≤w a:=by
 have:=um h g
 --> this : u b ≤ u a
 have:=up a
 --> this : 0 ≤ u a
 unfold w;/-> ⊢ (1 + min 0.125 (u b)) / max 2.8 b ≤ (1 + min 0.125 (u a)) / max 2.8 a -/ gcongr
lemma env {s:ℝ} (h:0<s):(1+u s*(1-2*u s))/s≤w s:=by
 unfold w
 rcases le_total 2.8 s with g|g
 · rw [max_eq_right g];gcongr
   apply le_min <;> nlinarith [sq_nonneg (u s-1/4),sq_nonneg (u s)]
 rw [max_eq_left g,min_eq_left (le_trans (by norm_num [u]) (um h.le g))]
 have:0≤45*(40+s^4)^2-112*s^3*(120+s^4):=by
  have:0≤2.8-s:=by linarith
  rw [show … (the rest is mostly numbers)
def W (z:ℝ):=(∑j∈Finset.range 8,w |z-5*j|)+(∑j∈Finset.range 8,u |z-5*j|)^2/2
lemma grid (F:Facts) (z:ℝ):W z≤(1.9173:ℝ):=by
 let t := max 0 (min 35 z)
 have t0:0≤t := le_max_left ..
 have t1:t≤35 := by simp [t]
 have a := Nat.floor_le (show 0≤t*10000 by positivity)
 --> a : ↑⌊t * 10000⌋₊ ≤ t * 10000
 have b := Nat.lt_floor_add_one (t*10000)
 --> b : t * 10000 < ↑⌊t * 10000⌋₊ + 1
 generalize ⌊t*10000⌋₊=n at a b
 --> n : ℕ;  a : ↑n ≤ t * 10000;  b : t * 10000 < ↑n + 1
 have c:n<350001 := by rify; /-> ⊢ ↑n < 350001 -/ linarith
 suffices H:∀j∈Finset.range 8,max 0 (|(n:ℝ)/10000-5*j|-0.0001)≤|z-5*j| by
  --> H : ∀ j ∈ Finset.range 8, max 0 (|↑n / 10000 - 5 * ↑j| - 1e-4) ≤ |z - 5 * ↑j|
  refine le_trans (add_le_add (Finset.sum_le_sum fun j h=>wm (le_max_left ..) (H j h)) ?_) (F.1 n c)
  --> ⊢ (∑ j ∈ Finset.range 8, u |z - 5 * ↑j|) ^ 2 / 2 ≤ (∑ j ∈ Finset.range 8, u (max 0 (|↑n / 10000 - 5 * ↑j| - 1e-4))) ^ 2 / 2
  gcongr with j h
  --> ⊢ 0 ≤ ∑ j ∈ Finset.range 8, u |z - 5 * ↑j|
  · exact Finset.sum_nonneg fun _ _=>up _
  --> j : ℕ;  h : j ∈ Finset.range 8  ⊢ u |z - 5 * ↑j| ≤ u (max 0 (|↑n / 10000 - 5 * ↑j| - 1e-4))
  exact um (le_max_left ..) (H j h)
 refine fun j hj=>max_le (abs_nonneg _) ?_
 --> j : ℕ;  hj : j ∈ Finset.range 8  ⊢ |↑n / 10000 - 5 * ↑j| - 1e-4 ≤ |z - 5 * ↑j|
 have : (j:ℝ)≤7 := by norm_cast; simp at hj; /-> hj : j < 8  ⊢ j ≤ 7 -/ omega
 have : (0:ℝ)≤j := by positivity
 have : |t-5*j|≤|z-5*j| := by grind
 have := abs_le.1 this
 --> this : -|z - 5 * ↑j| ≤ t - 5 * ↑j ∧ t - 5 * ↑j ≤ |z - 5 * ↑j|
 rw [sub_le_iff_le_add,abs_le]; /-> ⊢ -(|z - 5 * ↑j| + 1e-4) ≤ ↑n / 10000 - 5 * ↑j ∧ ↑n / 10000 - 5 * ↑j ≤ |z - 5 * ↑j| + 1e-4 -/ constructor <;> linarith
lemma ii {p f:X→ℝ} (c:HasCompactSupport p) (h:Continuous p) (g:Continuous f) : Integrable fun x=>f x*p x^2 := by
 apply Continuous.integrable_of_hasCompactSupport (by fun_prop)
 exact c.mono (by intro x; simp)
lemma dc {p:X→ℝ} (h:ContDiff ℝ 1 p) (v:X) : Continuous fun x=>fderiv ℝ p x v :=
 (h.continuous_fderiv (by simp)).clm_apply continuous_const
lemma ki {p:X→ℝ} (h:ContDiff ℝ 1 p) (c:HasCompactSupport p) (v:X) : Integrable fun x=>fderiv ℝ p x v^2/2 := by
 apply Integrable.div_const
 simpa using ii (c.fderiv_apply ℝ v) (dc h v) (continuous_const (y:=1))
lemma ibp {p f:X→ℝ} (h:ContDiff ℝ 1 p) (c:HasCompactSupport p) (g:ContDiff ℝ 1 f) (v:X) :
 ∫ x,(fderiv ℝ f x v-f x^2)/2*p x^2 ≤ ∫ x,fderiv ℝ p x v^2/2 := by
 let q := f*(p*p)
 have s:ContDiff ℝ 1 q := g.mul (h.mul h)
 have k:HasCompactSupport q := c.mul_left.mul_left
 have I:Integrable fun x=>fderiv ℝ q x v := (dc s v).integrable_of_hasCompactSupport (k.fderiv_apply ℝ v)
 have z := integral_mul_fderiv_eq_neg_fderiv_mul_of_integrable (μ:=volume) (f:=fun _:X=>(1:ℝ)) (g:=q) (v:=v) (by simp) (by simpa using I) (by simpa using s.continuous.integrable_of_hasCompactSupport k) (by simp) (fun x _=>s.differentiable_one x)
 --> z : ∫ (x : X), 1 * (fderiv ℝ q x) v = -∫ (x : X), (fderiv ℝ (fun x => 1) x) v * q x
 simp at z
 --> z : ∫ (x : X), (fderiv ℝ q x) v = 0
 have := dc g v
 --> this : Continuous fun x => (fderiv ℝ f x) v
 refine (integral_mono (ii c h.continuous (by fun_prop)) ((ki h c v).add (I.div_const 2)) fun x=>?_).trans ?_
 --> x : X  ⊢ … ≤ ((fun x => (fderiv ℝ p x) v ^ 2 / 2) + fun x => (fderiv ℝ q x) v / 2) x
 · have a := h.differentiable_one x
   --> a : DifferentiableAt ℝ p x
   simp [q,fderiv_mul (g.differentiable_one x) (a.mul a),fderiv_mul a a]
   --> ⊢ … ≤ (fderiv ℝ p x) v ^ 2 / 2 + (f x * (p x * (fderiv ℝ p x) v) + f x * (p x * (fderiv ℝ p x) v) + p x * p x * (fderiv ℝ f x) v) / 2
   nlinarith [sq_nonneg (fderiv ℝ p x v+f x*p x)]
 --> ⊢ ∫ (x : X), ((fun x => (fderiv ℝ p x) v ^ 2 / 2) + fun x => (fderiv ℝ q x) v / 2) x ≤ ∫ (x : X), (fderiv ℝ p x) v ^ 2 / 2
 · rw [integral_add' (ki h c v) (I.div_const 2)]; /-> ⊢ (∫ (a : X), (fderiv ℝ p a) v ^ 2 / 2) + ∫ (a : X), (fderiv ℝ q a) v / 2 ≤ ∫ (x : X), (fderiv ℝ p x) v ^ 2 / 2 -/ simp [integral_div,z]
def ee (i:Fin 6) (k:Fin 3):X := Pi.single i (EuclideanSpace.single k 1)
def T (p:X→ℝ) (i:Fin 6) := ∑ k,∫ x,fderiv ℝ p x (ee i k)^2/2
lemma fld (i:Fin 6) (a:Space) (e:ℝ) (he:0<e) : ∃ f:Fin 3→X→ℝ,(∀k,ContDiff ℝ 1 (f k)) ∧ ∀x, (∑k,f k x^2)≤u |x i 2-a 2|^2 ∧ ‖x i-a‖/(‖x i-a‖^2+e) ≤ (∑k,fderiv ℝ (f k) x (ee i k)/2)+w |x i 2-a 2| := by
 let S (x:X) := √(‖x i-a‖^2+e)
 have P x:0<S x := by positivity
 have C:ContDiff ℝ 1 S := ContDiff.sqrt ((ContDiff.norm_sq ℝ (by fun_prop)).add contDiff_const) (fun x=>by positivity)
 let f k (x:X) := 40*(x i k-a k)/(S x*(40+S x^4))
 have D k:ContDiff ℝ 1 (f k) := ContDiff.div (by fun_prop) (by fun_prop) (fun x=>by have:=P x; /-> k : Fin 3;  x : X;  this : 0 < S x  ⊢ S x * (40 + S x ^ 4) ≠ 0 -/ positivity)
 refine ⟨f,D,fun x=>?_⟩
 --> x : X
 have p:=P x
 --> p : 0 < S x
 let B:=40*(40+5*S x^4)/(S x^3*(40+S x^4)^2)
 have d k:fderiv ℝ (f k) x (ee i k)=u (S x)/S x-B*(x i k-a k)^2:=by
  have l:=(((hasDerivAt_id' (0:ℝ)).smul_const (EuclideanSpace.single k (1:ℝ))).const_add (x i)).sub_const a
  --> l : HasDerivAt (fun x_1 => x i + x_1 • EuclideanSpace.single k 1 - a) (1 • EuclideanSpace.single k 1) 0
  have m:HasDerivAt (fun t:ℝ=>S (x+t•ee i k)) (2*(x i k-a k)/(2*S x)) 0 := by
   simpa [S,ee,EuclideanSpace.inner_single_right] using (l.norm_sq.add_const e).sqrt (by positivity)
  have n:HasDerivAt (fun t:ℝ=>(x+t•ee i k) i k-a k) 1 0 := by simpa [ee] using (hasDerivAt_id (0:ℝ)).const_add (x i k)
  have o:=(n.const_mul 40).fun_div (m.fun_mul ((m.fun_pow 4).const_add 40)) (by simp only [zero_smul,add_zero]; /-> ⊢ S x * (40 + S x ^ 4) ≠ 0 -/ positivity)
  rw [HasDerivAt.unique (((D k).differentiable_one x).hasFDerivAt.hasLineDerivAt (ee i k)) o]
  --> ⊢ (40 * 1 * (S (x + 0 • ee i k) * (40 + S (x + 0 • ee i k) ^ 4)) - 40 * (((x + 0 • ee i k) i).ofLp k - a.ofLp k) * (2 * ((x i).ofLp k - a.ofLp k) / (2 * S x) * (40 + S (x + 0 • ee i k) ^ 4) + S (x + 0 • ee i k) * (↑4 * S (x + 0 • ee i k) ^ (4 - 1) * (2 * ((x i).ofLp k - a.ofLp k) / (2 * S x))))) / (S (x + 0 • ee i k) * (40 + S (x + 0 • ee i k) ^ 4)) ^ 2 = …
  simp [f,B,u]; field_simp; /-> ⊢ S x ^ 2 * (40 + S x ^ 4) - ((x i).ofLp k - a.ofLp k) ^ 2 * (40 + S x ^ 4 + S x ^ 4 * 4) = S x ^ 2 * (40 + S x ^ 4) - ((x i).ofLp k - a.ofLp k) ^ 2 * (40 + S x ^ 4 * 5) -/ ring
 have q:S x^2=‖x i-a‖^2+e := Real.sq_sqrt (by positivity)
 have r:‖x i-a‖≤S x := by nlinarith
 have n:=EuclideanSpace.norm_sq_eq (x i-a)
 --> n : ‖x i - a‖ ^ 2 = ∑ i_1, ‖(x i - a).ofLp i_1‖ ^ 2
 simp [Fin.sum_univ_three] at n
 --> n : ‖x i - a‖ ^ 2 = ((x i).ofLp 0 - a.ofLp 0) ^ 2 + ((x i).ofLp 1 - a.ofLp 1) ^ 2 + ((x i).ofLp 2 - a.ofLp 2) ^ 2
 have W:=wm (abs_nonneg (x i 2-a 2)) ((PiLp.norm_apply_le (x i-a) 2).trans r)
 --> W : w (S x) ≤ w |(x i).ofLp 2 - a.ofLp 2|
 have b:B*‖x i-a‖^2≤B*S x^2 := by gcongr
 have c:‖x i-a‖/S x^2≤S x/S x^2 := by gcongr
 constructor
 --> ⊢ ∑ k, f k x ^ 2 ≤ u |(x i).ofLp 2 - a.ofLp 2| ^ 2
 · calc _=u (S x)^2*(‖x i-a‖^2/S x^2):=by rw [n];simp only [Fin.sum_univ_three,f,u];/-> ⊢ (40 * ((x i).ofLp 0 - a.ofLp 0) / (S x * (40 + S x ^ 4))) ^ 2 + (40 * ((x i).ofLp 1 - a.ofLp 1) / (S x * (40 + S x ^ 4))) ^ 2 + (40 * ((x i).ofLp 2 - a.ofLp 2) / (S x * (40 + S x ^ 4))) ^ 2 = (40 / (40 + S x ^ 4)) ^ 2 * ((((x i).ofLp 0 - a.ofLp 0) ^ 2 + ((x i).ofLp 1 - a.ofLp 1) ^ 2 + ((x i).ofLp 2 - a.ofLp 2) ^ 2) / S x ^ 2) -/ field_simp
    _≤u |x i 2-a 2|^2*1:=mul_le_mul (pow_le_pow_left₀ (up _) (um (abs_nonneg _) ((PiLp.norm_apply_le (x i-a) 2).trans r)) 2) (div_le_one_of_le₀ (by linarith) (sq_nonneg _)) (by positivity) (sq_nonneg _)
    _=_:=mul_one _
 --> ⊢ ‖x i - a‖ / (‖x i - a‖ ^ 2 + e) ≤ ∑ k, (fderiv ℝ (f k) x) (ee i k) / 2 + w |(x i).ofLp 2 - a.ofLp 2|
 have t:S x/S x^2=(3*(u (S x)/S x)-B*S x^2)/2+(1+u (S x)*(1-2*u (S x)))/S x:=by
  simp only [B,u];field_simp;/-> ⊢ (40 + S x ^ 4) ^ 2 * 2 = 40 * (3 * (40 + S x ^ 4) - (40 + S x ^ 4 * 5)) + 2 * ((40 + S x ^ 4) ^ 2 + 40 * (40 + S x ^ 4 - 40 * 2)) -/ ring
 rw [n] at b
 --> b : B * (((x i).ofLp 0 - a.ofLp 0) ^ 2 + ((x i).ofLp 1 - a.ofLp 1) ^ 2 + ((x i).ofLp 2 - a.ofLp 2) ^ 2) ≤ B * S x ^ 2
 simp only [d,←q,Fin.sum_univ_three];/-> ⊢ ‖x i - a‖ / S x ^ 2 ≤ (u (S x) / S x - B * ((x i).ofLp 0 - a.ofLp 0) ^ 2) / 2 + (u (S x) / S x - B * ((x i).ofLp 1 - a.ofLp 1) ^ 2) / 2 + (u (S x) / S x - B * ((x i).ofLp 2 - a.ofLp 2) ^ 2) / 2 + w |(x i).ofLp 2 - a.ofLp 2| -/ linarith [env p]
def nu (j:ℕ):Space:=!₂[0,0,5*j-17.5]
lemma flds (F:Facts) (i:Fin 6) (e:ℝ) (he:0<e):∃f:Fin 3→X→ℝ,(∀k,ContDiff ℝ 1 (f k))∧∀x,(∑j∈Finset.range 8,‖x i-nu j‖/(‖x i-nu j‖^2+e))≤(∑k,(fderiv ℝ (f k) x (ee i k)-f k x^2)/2)+(1.9173:ℝ):=by
 choose f d b using fun j=>fld i (nu j) e he
 --> f : ℕ → Fin 3 → X → ℝ;  d : ∀ (j : ℕ) (k : Fin 3), ContDiff ℝ 1 (f j k)
 --> b : ∀ (j : ℕ) (x : X), ∑ k, f j k x ^ 2 ≤ u |(x i).ofLp 2 - (nu j).ofLp 2| ^ 2 ∧ ‖x i - nu j‖ / (‖x i - nu j‖ ^ 2 + e) ≤ ∑ k, (fderiv ℝ (f j k) x) (ee i k) / 2 + w |(x i).ofLp 2 - (nu j).ofLp 2|
 refine ⟨fun k x=>∑j∈Finset.range 8,f j k x,fun k=>ContDiff.sum fun j _=>d j k,fun x=>?_⟩
 --> x : X
 --> ⊢ … ≤ ∑ k, ((fderiv ℝ ((fun k x => ∑ j ∈ Finset.range 8, f j k x) k) x) (ee i k) - (fun k x => ∑ j ∈ Finset.range 8, f j k x) k x ^ 2) / 2 + 1.9173
 have G:=grid F (x i 2+17.5)
 --> G : W ((x i).ofLp 2 + 17.5) ≤ 1.9173
 have z (j:ℕ):x i 2+17.5-5*j=x i 2-nu j 2:=by simp [nu];/-> ⊢ (x i).ofLp 2 + 17.5 - 5 * ↑j = (x i).ofLp 2 - (5 * ↑j - 17.5) -/ ring
 simp only [W,z] at G
 --> G : ∑ x_1 ∈ Finset.range 8, w |(x i).ofLp 2 - (nu x_1).ofLp 2| + (∑ x_1 ∈ Finset.range 8, u |(x i).ofLp 2 - (nu x_1).ofLp 2|) ^ 2 / 2 ≤ 1.9173
 have A:=Finset.sum_le_sum (s:=.range 8) fun j _=>(b j x).2
 --> A : ∑ i_1 ∈ Finset.range 8, ‖x i - nu i_1‖ / (‖x i - nu i_1‖ ^ 2 + e) ≤ ∑ i_1 ∈ Finset.range 8, (∑ k, (fderiv ℝ (f i_1 k) x) (ee i k) / 2 + w |(x i).ofLp 2 - (nu i_1).ofLp 2|)
 have N j:‖(WithLp.toLp 2 (f j · x):Space)‖≤u |x i 2-nu j 2|:=by
  apply le_of_sq_le_sq _ (up _)
  --> ⊢ ‖WithLp.toLp 2 fun x_1 => f j x_1 x‖ ^ 2 ≤ u |(x i).ofLp 2 - (nu j).ofLp 2| ^ 2
  simpa [EuclideanSpace.norm_sq_eq] using (b j x).1
 have M:=pow_le_pow_left₀ (norm_nonneg _) (norm_sum_le_of_le (.range 8) fun j _=>N j) 2
 --> M : ‖∑ b ∈ Finset.range 8, WithLp.toLp 2 fun x_1 => f b x_1 x‖ ^ 2 ≤ (∑ b ∈ Finset.range 8, u |(x i).ofLp 2 - (nu b).ofLp 2|) ^ 2
 simp [EuclideanSpace.norm_sq_eq,Fin.sum_univ_three] at M
 --> M : (∑ c ∈ Finset.range 8, f c 0 x) ^ 2 + (∑ c ∈ Finset.range 8, f c 1 x) ^ 2 + (∑ c ∈ Finset.range 8, f c 2 x) ^ 2 ≤ (∑ x_1 ∈ Finset.range 8, u |(x i).ofLp 2 - (nu x_1).ofLp 2|) ^ 2
 have D k:=fderiv_fun_sum (u:=.range 8) fun j _=>(d j k).differentiable_one x
 --> D : ∀ (k : Fin 3), fderiv ℝ (fun y => ∑ i ∈ Finset.range 8, f i k y) x = ∑ i ∈ Finset.range 8, fderiv ℝ (f i k) x
 simp only [D,ContinuousLinearMap.sum_apply,Fin.sum_univ_three,Finset.sum_add_distrib,←Finset.sum_div] at A ⊢
 --> A : … ≤ (∑ x_1 ∈ Finset.range 8, (fderiv ℝ (f x_1 0) x) (ee i 0) + ∑ x_1 ∈ Finset.range 8, (fderiv ℝ (f x_1 1) x) (ee i 1) + ∑ x_1 ∈ Finset.range 8, (fderiv ℝ (f x_1 2) x) (ee i 2)) / 2 + ∑ x_1 ∈ Finset.range 8, w |(x i).ofLp 2 - (nu x_1).ofLp 2|
 --> ⊢ … ≤ (∑ i_1 ∈ Finset.range 8, (fderiv ℝ (f i_1 0) x) (ee i 0) - (∑ j ∈ Finset.range 8, f j 0 x) ^ 2 + (∑ i_1 ∈ Finset.range 8, (fderiv ℝ (f i_1 1) x) (ee i 1) - (∑ j ∈ Finset.range 8, f j 1 x) ^ 2) + (∑ i_1 ∈ Finset.range 8, (fderiv ℝ (f i_1 2) x) (ee i 2) - (∑ j ∈ Finset.range 8, f j 2 x) ^ 2)) / 2 + 1.9173
 linarith
def A (i:Fin 6) (x:X):=∑j∈Finset.range 8,1/‖x i-nu j‖
lemma one (F:Facts) {p:X→ℝ} (h:ContDiff ℝ 1 p) (c:HasCompactSupport p) (i:Fin 6):Integrable (fun x=>A i x*p x^2)∧∫ x,A i x*p x^2≤T p i+∫ x,(1.9173:ℝ)*p x^2:=by
 set M:=T p i+∫ x,(1.9173:ℝ)*p x^2
 --> ⊢ Integrable (fun x => A i x * p x ^ 2) volume ∧ ∫ (x : X), A i x * p x ^ 2 ≤ M
 let g (n:ℕ) (x:X):=(∑j∈Finset.range 8,‖x i-nu j‖/(‖x i-nu j‖^2+1/(n+1)))*p x^2
 have hc:=h.continuous
 --> hc : Continuous p
 have I n:Integrable (g n):=ii c hc (continuous_finset_sum _ fun _ _=>by fun_prop (disch:=intros;/-> n x✝² : ℕ;  x✝¹ : x✝² ∈ Finset.range 8;  x✝ : X  ⊢ ‖x✝ i - nu x✝²‖ ^ 2 + 1 / (↑n + 1) ≠ 0 -/ positivity))
 have P n x:0≤g n x:=by positivity
 have B n:∫ x,g n x≤M:=by
  obtain ⟨f,d,b⟩:=flds F i (1/(n+1)) (by positivity)
  --> f : Fin 3 → X → ℝ;  d : ∀ (k : Fin 3), ContDiff ℝ 1 (f k)
  --> b : ∀ (x : X), ∑ j ∈ Finset.range 8, ‖x i - nu j‖ / (‖x i - nu j‖ ^ 2 + 1 / (↑n + 1)) ≤ ∑ k, ((fderiv ℝ (f k) x) (ee i k) - f k x ^ 2) / 2 + 1.9173
  have J k:Integrable fun x=>(fderiv ℝ (f k) x (ee i k)-f k x^2)/2*p x^2:=ii c hc (((dc (d k) _).sub ((d k).continuous.pow 2)).div_const 2)
  have K:=integrable_finset_sum Finset.univ fun k _=>J k
  --> K : Integrable (fun a => ∑ i_1, ((fderiv ℝ (f i_1) a) (ee i i_1) - f i_1 a ^ 2) / 2 * p a ^ 2) volume
  have L:=ii c hc (continuous_const (y:=(1.9173:ℝ)))
  --> L : Integrable (fun x => 1.9173 * p x ^ 2) volume
  refine (integral_mono (I n) (K.add L) fun x=>?_).trans ?_
  --> x : X
  --> ⊢ g n x ≤ ((fun a => ∑ i_1, ((fderiv ℝ (f i_1) a) (ee i i_1) - f i_1 a ^ 2) / 2 * p a ^ 2) + fun x => 1.9173 * p x ^ 2) x
  · simp only [Pi.add_apply,←Finset.sum_mul,←add_mul]
    --> ⊢ g n x ≤ (∑ i_1, ((fderiv ℝ (f i_1) x) (ee i i_1) - f i_1 x ^ 2) / 2 + 1.9173) * p x ^ 2
    exact mul_le_mul_of_nonneg_right (b x) (sq_nonneg _)
  --> ⊢ ∫ (x : X), ((fun a => ∑ i_1, ((fderiv ℝ (f i_1) a) (ee i i_1) - f i_1 a ^ 2) / 2 * p a ^ 2) + fun x => 1.9173 * p x ^ 2) x ≤ M
  rw [integral_add' K L,integral_finset_sum _ fun k _=>J k]
  --> ⊢ (∑ i_1, ∫ (a : X), …) + ∫ (a : X), 1.9173 * p a ^ 2 ≤ M
  exact add_le_add (Finset.sum_le_sum fun k _=>ibp h c (d k) _) le_rfl
 have L x:Tendsto (g · x) atTop (𝓝 (A i x*p x^2)):=by
  apply Tendsto.mul_const
  --> ⊢ Tendsto (fun x_1 => ∑ j ∈ Finset.range 8, ‖x i - nu j‖ / (‖x i - nu j‖ ^ 2 + 1 / (↑x_1 + 1))) atTop (𝓝 (A i x))
  refine tendsto_finset_sum _ fun j _=>?_
  --> j : ℕ;  x✝ : j ∈ Finset.range 8
  --> ⊢ Tendsto (fun x_1 => ‖x i - nu j‖ / (‖x i - nu j‖ ^ 2 + 1 / (↑x_1 + 1))) atTop (𝓝 (1 / ‖x i - nu j‖))
  generalize ‖x i-nu j‖=r
  --> r : ℝ  ⊢ Tendsto (fun x => r / (r ^ 2 + 1 / (↑x + 1))) atTop (𝓝 (1 / r))
  by_cases z:r=0
  --> z : r = 0
  · simp [z]
  --> z : ¬r = 0
  rw [show 1/r=r/(r^2+0) by simp;/-> ⊢ r⁻¹ = r / r ^ 2 -/ field_simp]
  --> ⊢ Tendsto (fun x => r / (r ^ 2 + 1 / (↑x + 1))) atTop (𝓝 (r / (r ^ 2 + 0)))
  exact tendsto_const_nhds.div (tendsto_one_div_add_atTop_nhds_zero_nat.const_add _) (by simpa)
 have Q:∫⁻ x,ENNReal.ofReal (A i x*p x^2)≤.ofReal M:=by
  rw [←lintegral_congr fun x=>(ENNReal.tendsto_ofReal (L x)).liminf_eq]
  --> ⊢ ∫⁻ (a : X), liminf (fun a_1 => ENNReal.ofReal (g a_1 a)) atTop ≤ ENNReal.ofReal M
  refine (lintegral_liminf_le' fun n=>(I n).aemeasurable.ennreal_ofReal).trans (liminf_le_of_frequently_le' (.of_forall fun n=>?_))
  --> n : ℕ  ⊢ ∫⁻ (a : X), ENNReal.ofReal (g n a) ≤ ENNReal.ofReal M
  rw [←ofReal_integral_eq_lintegral_ofReal (I n) (.of_forall (P n))]
  --> ⊢ ENNReal.ofReal (∫ (x : X), g n x) ≤ ENNReal.ofReal M
  exact ENNReal.ofReal_le_ofReal (B n)
 have N:0≤ᵐ[volume] fun x:X=>A i x*p x^2:=.of_forall fun x=>by dsimp [A];/-> x : X  ⊢ 0 ≤ (∑ j ∈ Finset.range 8, 1 / ‖x i - nu j‖) * p x ^ 2 -/ positivity
 have J:Integrable fun x=>A i x*p x^2:=⟨Measurable.aestronglyMeasurable (by unfold A;fun_prop),(hasFiniteIntegral_iff_ofReal N).2 (Q.trans_lt (by simp))⟩
 rw [←ofReal_integral_eq_lintegral_ofReal J N] at Q
 --> Q : ENNReal.ofReal (∫ (x : X), A i x * p x ^ 2) ≤ ENNReal.ofReal M
 exact ⟨J,(ENNReal.ofReal_le_ofReal_iff ((integral_nonneg (P 0)).trans (B 0))).1 Q⟩
lemma nr:nuclearRepulsion nuclei=481/175 := …  -- left out, as it's much like another proof
def K (p:X→ℝ) (x:X):=∑i,∑k,fderiv ℝ p x (ee i k)^2/2
def En (p:X→ℝ):=∫ x,K p x+(coulomb nuclei x+481/175)*p x^2
lemma KI {p:X→ℝ} (h:ContDiff ℝ 1 p) (c:HasCompactSupport p):Integrable (K p):=integrable_finset_sum _ fun _ _=>integrable_finset_sum _ fun _ _=>ki h c _
lemma low (F:Facts) {p:X→ℝ} (h:ContDiff ℝ 1 p) (c:HasCompactSupport p) (n:∫ x,p x^2=1):481/175-6*(1.9173:ℝ)≤En p:=by
 unfold En
 --> ⊢ 481 / 175 - 6 * 1.9173 ≤ ∫ (x : X), K p x + (coulomb nuclei x + 481 / 175) * p x ^ 2
 by_cases I:Integrable fun x=>K p x+(coulomb nuclei x+481/175)*p x^2
 swap
 --> I : ¬Integrable (fun x => K p x + (coulomb nuclei x + 481 / 175) * p x ^ 2) volume
 · rw [integral_undef I];/-> ⊢ 481 / 175 - 6 * 1.9173 ≤ 0 -/ norm_num
 --> I : Integrable (fun x => K p x + (coulomb nuclei x + 481 / 175) * p x ^ 2) volume
 have J:=integrable_finset_sum Finset.univ fun i _=>(one F h c i).1
 --> J : Integrable (fun a => ∑ i, A i a * p a ^ 2) volume
 have N:=ii c h.continuous (continuous_const (y:=481/175))
 --> N : Integrable (fun x => 481 / 175 * p x ^ 2) volume
 have H:=integral_mono ((KI h c).add N) (I.add J) (fun x=>by
  --> x : X  ⊢ (K p + fun x => 481 / 175 * p x ^ 2) x ≤ ((fun x => …) + fun a => ∑ i, A i a * p a ^ 2) x
  have:0≤coulomb nuclei x+∑i,A i x:=by
   rw [coulomb,←Finset.sum_add_distrib]
   --> ⊢ 0 ≤ ∑ x_1, (∑ j < x_1, 1 / ‖x x_1 - x j‖ - (List.map (fun n => n.1 / ‖x x_1 - n.2‖) nuclei).sum + A x_1 x)
   refine Finset.sum_nonneg fun i _=>?_
   --> i : Fin 6;  x✝ : i ∈ Finset.univ
   --> ⊢ 0 ≤ ∑ j < i, 1 / ‖x i - x j‖ - (List.map (fun n => n.1 / ‖x i - n.2‖) nuclei).sum + A i x
   have:(nuclei.map fun n=>n.1/‖x i-n.2‖).sum=A i x:=by norm_num [nuclei,A,nu,Finset.sum_range_succ,add_assoc]
   rw [this,sub_add_cancel];/-> ⊢ 0 ≤ ∑ j < i, 1 / ‖x i - x j‖ -/ positivity
  simp only [Pi.add_apply,←Finset.sum_mul];/-> ⊢ K p x + 481 / 175 * p x ^ 2 ≤ K p x + (coulomb nuclei x + 481 / 175) * p x ^ 2 + (∑ i, A i x) * p x ^ 2 -/ nlinarith [mul_nonneg this (sq_nonneg (p x))])
 --> H : ∫ (x : X), (K p + fun x => 481 / 175 * p x ^ 2) x ≤ ∫ (x : X), ((fun x => K p x + (coulomb nuclei x + 481 / 175) * p x ^ 2) + fun a => ∑ i, A i a * p a ^ 2) x
 rw [integral_add' (KI h c) N,integral_add' I J,integral_finset_sum _ fun i _=>(one F h c i).1] at H
 --> H : (∫ (a : X), K p a) + ∫ (a : X), 481 / 175 * p a ^ 2 ≤ (∫ (a : X), K p a + (coulomb nuclei a + 481 / 175) * p a ^ 2) + ∑ i, ∫ (a : X), A i a * p a ^ 2
 have k:∫ x,K p x=∑i,T p i:=(integral_finset_sum _ fun _ _=>integrable_finset_sum _ fun _ _=>ki h c _).trans (Finset.sum_congr rfl fun _ _=>integral_finset_sum _ fun _ _=>ki h c _)
 have G:=Finset.sum_le_sum (s:=.univ) fun i _=>(one F h c i).2
 --> G : ∑ i, ∫ (x : X), A i x * p x ^ 2 ≤ ∑ i, (T p i + ∫ (x : X), 1.9173 * p x ^ 2)
 simp [integral_const_mul,n,Finset.sum_add_distrib] at G H
 --> G : ∑ i, ∫ (x : X), A i x * p x ^ 2 ≤ ∑ x, T p x + 6 * 1.9173;  H : (∫ (a : X), K p a) + 481 / 175 ≤ …
 linarith
def Z (p:X→ℝ) (x:X):=(∑i,∑j∈Finset.Iio i,1/‖x i-x j‖)*p x^2
lemma upp (F:Facts) {p:X→ℝ} (h:ContDiff ℝ 1 p) (c:HasCompactSupport p) (n:∫ x,p x^2=1):En p≤(∫ x,K p x)+(∫ x,Z p x)+481/175:=by
 unfold En
 --> ⊢ ∫ (x : X), K p x + (coulomb nuclei x + 481 / 175) * p x ^ 2 ≤ …
 by_cases I:Integrable fun x=>K p x+(coulomb nuclei x+481/175)*p x^2
 swap
 --> I : ¬Integrable (fun x => K p x + (coulomb nuclei x + 481 / 175) * p x ^ 2) volume
 · rw [integral_undef I];unfold K Z;/-> ⊢ 0 ≤ ((∫ (x : X), ∑ i, ∑ k, (fderiv ℝ p x) (ee i k) ^ 2 / 2) + ∫ (x : X), (∑ i, ∑ j < i, 1 / ‖x i - x j‖) * p x ^ 2) + 481 / 175 -/ positivity
 --> I : Integrable (fun x => K p x + (coulomb nuclei x + 481 / 175) * p x ^ 2) volume
 have J:=integrable_finset_sum Finset.univ fun i _=>(one F h c i).1
 --> J : Integrable (fun a => ∑ i, A i a * p a ^ 2) volume
 have N:=ii c h.continuous (continuous_const (y:=481/175))
 --> N : Integrable (fun x => 481 / 175 * p x ^ 2) volume
 have a i (x:X):(nuclei.map fun n=>n.1/‖x i-n.2‖).sum=A i x:=by norm_num [nuclei,A,nu,Finset.sum_range_succ,add_assoc]
 have H:=integral_sub' (I.add J) ((KI h c).add N)
 --> H : ∫ (a : X), (((fun x => K p x + (coulomb nuclei x + 481 / 175) * p x ^ 2) + fun a => ∑ i, A i a * p a ^ 2) - (K p + fun x => 481 / 175 * p x ^ 2)) a = (∫ (a : X), ((fun x => K p x + (coulomb nuclei x + 481 / 175) * p x ^ 2) + fun a => ∑ i, A i a * p a ^ 2) a) - ∫ (a : X), (K p + fun x => 481 / 175 * p x ^ 2) a
 rw [integral_add' I J,integral_add' (KI h c) N,integral_const_mul,n] at H
 --> H : … = ((∫ (a : X), K p a + (coulomb nuclei a + 481 / 175) * p a ^ 2) + ∫ (a : X), ∑ i, A i a * p a ^ 2) - ((∫ (a : X), K p a) + 481 / 175 * 1)
 have G:∫ x,Z p x=_:=Eq.trans (by congr 1;ext x;simp only [Pi.sub_apply,Pi.add_apply,Z,coulomb,a,Finset.sum_sub_distrib,←Finset.sum_mul];ring) H
 --> G : ∫ (x : X), Z p x = ((∫ (a : X), K p a + (coulomb nuclei a + 481 / 175) * p a ^ 2) + ∫ (a : X), ∑ i, A i a * p a ^ 2) - ((∫ (a : X), K p a) + 481 / 175 * 1)
 have:0≤∫ x,∑i,A i x*p x^2:=by unfold A;/-> ⊢ 0 ≤ ∫ (x : X), ∑ i, (∑ j ∈ Finset.range 8, 1 / ‖x i - nu j‖) * p x ^ 2 -/ positivity
 linarith
lemma bd (F:Facts) (P) (p:X→ℝ) (h:ContDiff ℝ (⊤:ℕ∞) p) (c:HasCompactSupport p) (z:∃x,p x≠0) (al:∀a t:ℝ,((molecule 6 5 nuclei).restrict P).Allowed fun x=>a*p (t•x)):((molecule 6 5 nuclei).restrict P).groundEnergy∈Set.Icc (481/175-6*(1.9173:ℝ)) (481/175):=by
 set S:=(molecule 6 5 nuclei).restrict P
 --> ⊢ S.groundEnergy ∈ Set.Icc (481 / 175 - 6 * 1.9173) (481 / 175)
 have E q:S.energy q=En q:=by simp [S,Particles.energy,Particles.restrict,molecule,nr,En,K,kinetic,ee]
 have L:∀e∈S.energy '' {q|S.IsState q},481/175-6*(1.9173:ℝ)≤e:=by
  rintro _ ⟨q,h,rfl⟩;rw [E];/-> q : (Fin 6 → Space) → ℝ;  h : q ∈ {q | S.IsState q}  ⊢ 481 / 175 - 6 * 1.9173 ≤ En q -/ exact low F (h.1.of_le (by simp)) h.2.1 h.2.2.2
 obtain ⟨y,z⟩:=z
 --> y : X;  z : p y ≠ 0
 have m:0<∫ x,p x^2:=integral_pos_of_integrable_nonneg_nonzero (x:=y) (h.continuous.pow 2) (by simpa using ii c h.continuous (continuous_const (y:=1))) (fun _=>sq_nonneg _) (by simpa)
 generalize hm:(∫ x,p x^2)=M at m
 --> M : ℝ;  hm : ∫ (x : X), p x ^ 2 = M;  m : 0 < M
 let U (t:ℝ):=t^2/M*(∫ x,K p x)+t/M*(∫ x,Z p x)+481/175
 have H t (ht:0<t):∃q,S.IsState q∧S.energy q≤U t:=by
  obtain ⟨a,ha⟩:∃a:ℝ,a^2=t^18/M:=⟨_,Real.sq_sqrt (by positivity)⟩
  let q:=fun x:X=>a*p (t•x)
  have sc (f:X→ℝ):∫ x,a^2*f (t•x)=(∫ x,f x)/M:=by
   rw [integral_const_mul,Measure.integral_comp_smul,ha]
   --> ⊢ t ^ 18 / M * |(t ^ Module.finrank ℝ X)⁻¹| • ∫ (x : X), f x = (∫ (x : X), f x) / M
   simp [Module.finrank_pi_fintype,abs_of_pos ht];/-> ⊢ t ^ 18 / M * ((t ^ 18)⁻¹ * ∫ (x : X), f x) = (∫ (x : X), f x) / M -/ field_simp
  have d:ContDiff ℝ (⊤:ℕ∞) q:=by fun_prop
  have k:HasCompactSupport q:=(c.comp_smul ht.ne').mul_left
  have n:∫ x,q x^2=1:=by simp only [q,mul_pow];/-> ⊢ ∫ (x : X), a ^ 2 * p (t • x) ^ 2 = 1 -/ rw [sc (p ·^2),hm,div_self m.ne']
  refine ⟨q,⟨d,k,al a t,n⟩,?_⟩
  --> ⊢ S.energy q ≤ U t
  rw [E];refine (upp F (d.of_le (by simp)) k n).trans_eq ?_
  --> ⊢ ((∫ (x : X), K q x) + ∫ (x : X), Z q x) + 481 / 175 = U t
  have kk x:K q x=t^2*(a^2*K p (t•x)):=by
   have D:HasFDerivAt q _ x:=((h.differentiable (by simp) (t•x)).hasFDerivAt.comp x ((hasFDerivAt_id x).const_smul t)).const_mul a
   --> D : HasFDerivAt q (a • fderiv ℝ p (t • x) ∘SL (t • ContinuousLinearMap.id ℝ X)) x
   simp [K,D.fderiv,Finset.mul_sum]
   --> ⊢ ∑ x_1, ∑ x_2, (a * (t * (fderiv ℝ p (t • x)) (ee x_1 x_2))) ^ 2 / 2 = ∑ x_1, ∑ i, t ^ 2 * (a ^ 2 * ((fderiv ℝ p (t • x)) (ee x_1 i) ^ 2 / 2))
   congr! 2;/-> x✝¹ : Fin 6;  a✝¹ : x✝¹ ∈ Finset.univ;  x✝ : Fin 3;  a✝ : x✝ ∈ Finset.univ  ⊢ (a * (t * (fderiv ℝ p (t • x)) (ee x✝¹ x✝))) ^ 2 / 2 = t ^ 2 * (a ^ 2 * ((fderiv ℝ p (t • x)) (ee x✝¹ x✝) ^ 2 / 2)) -/ ring
  have zz x:Z q x=t*(a^2*Z p (t•x)):=by
   simp only [Z,q,Pi.smul_apply,←smul_sub,norm_smul,one_div,mul_inv,←Finset.mul_sum,Real.norm_of_nonneg ht.le];/-> ⊢ (∑ x_1, ∑ x_2 < x_1, ‖x x_1 - x x_2‖⁻¹) * (a * p (t • x)) ^ 2 = t * (a ^ 2 * ((t⁻¹ * ∑ i, ∑ i_1 < i, ‖x i - x i_1‖⁻¹) * p (t • x) ^ 2)) -/ field_simp
  simp only [kk,zz];rw [integral_const_mul,sc,integral_const_mul,sc];simp only [U];/-> ⊢ t ^ 2 * ((∫ (x : X), K p x) / M) + t * ((∫ (x : X), Z p x) / M) + 481 / 175 = ((t ^ 2 / M * ∫ (x : X), K p x) + t / M * ∫ (x : X), Z p x) + 481 / 175 -/ ring
 constructor
 --> ⊢ 481 / 175 - 6 * 1.9173 ≤ S.groundEnergy
 · obtain ⟨q,a,_⟩:=H 1 one_pos
   --> q : (Fin 6 → Space) → ℝ;  a : S.IsState q;  right✝ : S.energy q ≤ U 1
   exact le_csInf ⟨_,q,a,rfl⟩ L
 --> ⊢ S.groundEnergy ≤ 481 / 175
 have l:Tendsto U (𝓝 0) (𝓝 (481/175)):=Continuous.tendsto' (by fun_prop) _ _ (by simp [U])
 refine ge_of_tendsto (l.mono_left (nhdsWithin_le_nhds (s:=Set.Ioi 0))) (eventually_nhdsWithin_of_forall fun t ht=>?_)
 --> t : ℝ;  ht : t ∈ Set.Ioi 0  ⊢ S.groundEnergy ≤ U t
 obtain ⟨q,a,b⟩:=H t ht
 --> q : (Fin 6 → Space) → ℝ;  a : S.IsState q;  b : S.energy q ≤ U t
 exact (csInf_le ⟨_,L⟩ ⟨q,a,rfl⟩).trans b
def V (a b c d:ℝ):=(a-b)*(a-c)*(a-d)*(b-c)*(b-d)*(c-d)*(a+b+c+d)
def Q (y z:Fin 6→ℝ):=y 0*V (z 1) (z 2) (z 3) (z 4)-y 1*V (z 0) (z 2) (z 3) (z 4)+y 2*V (z 0) (z 1) (z 3) (z 4)-y 3*V (z 0) (z 1) (z 2) (z 4)+y 4*V (z 0) (z 1) (z 2) (z 3)
lemma qa (y z:Fin 6→ℝ) (i j:Fin 6) (h:i≠j) (g:i.val<5↔j.val<5):Q (y∘Equiv.swap i j) (z∘Equiv.swap i j)= -Q y z:=by
 fin_cases i <;> fin_cases j <;> simp at h g <;> simp [Q,Equiv.swap_apply_def] <;> unfold V <;> ring
lemma qs (y z:Fin 6→ℝ):Q y z=∑i:Fin 6 with i.val<5,Q (y∘Equiv.swap i 5) (z∘Equiv.swap i 5):=by
 rw [Finset.sum_filter,Fin.sum_univ_six];simp [Q,Equiv.swap_apply_def];unfold V;ring
def bu (x:X):=expNegInvGlue (100000-∑i,‖x i‖^2)
def ps (k:Fin 3) (n:ℕ) (x:X):=Q (fun i=>x i k^n) (fun i=>x i 2)*bu x
lemma pd k n:ContDiff ℝ (⊤:ℕ∞) (ps k n):=ContDiff.mul (by unfold Q V;fun_prop) (expNegInvGlue.contDiff.comp (contDiff_const.sub (ContDiff.sum fun i _=>ContDiff.norm_sq ℝ (by fun_prop))))
lemma pc k n:HasCompactSupport (ps k n):=by
 refine HasCompactSupport.mul_left (f':=bu) (HasCompactSupport.intro (isCompact_closedBall 0 1000) fun x h=>expNegInvGlue.zero_of_nonpos ?_)
 --> x : X;  h : x ∉ Metric.closedBall 0 1000  ⊢ 100000 - ∑ i, ‖x i‖ ^ 2 ≤ 0
 contrapose! h
 --> h : 0 < 100000 - ∑ i, ‖x i‖ ^ 2  ⊢ x ∈ Metric.closedBall 0 1000
 rw [mem_closedBall_zero_iff,pi_norm_le_iff_of_nonneg (by norm_num)]
 --> ⊢ ∀ (i : Fin 6), ‖x i‖ ≤ 1000
 intro i
 --> i : Fin 6
 have:=Finset.single_le_sum (fun j _=>sq_nonneg ‖x j‖) (Finset.mem_univ i)
 --> this : ‖x i‖ ^ 2 ≤ ∑ x_1, ‖x x_1‖ ^ 2
 nlinarith
lemma pp k n (t:ℝ) (x:X) (e:Equiv.Perm (Fin 6)):ps k n (t•(x∘e))=Q ((fun i=>(t•x) i k^n)∘e) ((fun i=>(t•x) i 2)∘e)*bu (t•x):=by
 unfold ps bu;rw [←Equiv.sum_comp e fun i=>‖(t•x) i‖^2];/-> ⊢ (Q (fun i => ((t • x ∘ ⇑e) i).ofLp k ^ n) fun i => ((t • x ∘ ⇑e) i).ofLp 2) * expNegInvGlue (100000 - ∑ i, ‖(t • x ∘ ⇑e) i‖ ^ 2) = … * expNegInvGlue (100000 - ∑ i, ‖(t • x) (e i)‖ ^ 2) -/ rfl
lemma pa k n (a t:ℝ):Pauli 5 fun x=>a*ps k n (t•x):=by
 intro i j h g x;dsimp only;rw [pp,qa _ _ i j h g,ps];/-> i j : Fin 6;  h : i ≠ j;  g : ↑i < 5 ↔ ↑j < 5;  x : Fin 6 → Space  ⊢ a * ((-Q (fun i => ((t • x) i).ofLp k ^ n) fun i => ((t • x) i).ofLp 2) * bu (t • x)) = -(a * ((Q (fun i => ((t • x) i).ofLp k ^ n) fun i => ((t • x) i).ofLp 2) * bu (t • x))) -/ ring
lemma sp k n (a t:ℝ):PureSpin 5 fun x=>a*ps k n (t•x):=by
 intro j h x
 --> j : Fin 6;  h : 5 ≤ ↑j;  x : Fin 6 → Space
 --> ⊢ (fun x => a * ps k n (t • x)) x = ∑ i with ↑i < 5, (fun x => a * ps k n (t • x)) (x ∘ ⇑(Equiv.swap i j))
 obtain rfl:j=5:=by omega
 --> ⊢ (fun x => a * ps k n (t • x)) x = ∑ i with ↑i < 5, (fun x => a * ps k n (t • x)) (x ∘ ⇑(Equiv.swap i 5))
 simp only [pp];rw [←Finset.mul_sum,←Finset.sum_mul,←qs];/-> ⊢ a * ps k n (t • x) = a * ((Q (fun i => ((t • x) i).ofLp k ^ n) fun i => ((t • x) i).ofLp 2) * bu (t • x)) -/ rfl
lemma bg (g:Space→Space) (h:∀r,‖g r‖^2=‖r‖^2) (t:ℝ) (x:X):bu (t•(g∘x))=bu (t•x):=by simp [bu,norm_smul,mul_pow,h]
lemma ro θ r:‖rotateAboutZ θ r‖^2=‖r‖^2:=by
 simp [EuclideanSpace.norm_sq_eq,Fin.sum_univ_three,rotateAboutZ]
 --> ⊢ (Real.cos θ * r.ofLp 0 - Real.sin θ * r.ofLp 1) ^ 2 + (Real.sin θ * r.ofLp 0 + Real.cos θ * r.ofLp 1) ^ 2 = r.ofLp 0 ^ 2 + r.ofLp 1 ^ 2
 linear_combination (r 0^2+r 1^2)*Real.sin_sq_add_cos_sq θ
lemma breference (F:Facts):reference.groundEnergy∈Set.Icc (481/175-6*(1.9173:ℝ)) (481/175):=by
 refine bd F _ (ps 2 3) (pd ..) (pc _ _) ⟨fun i=>!₂[(i.val:ℝ)^3,0,i.val],mul_ne_zero ?_ (expNegInvGlue.pos_of_pos ?_).ne'⟩ fun a t=>⟨pa _ _ a t,sp _ _ a t,?_,?_,?_⟩
 --> ⊢ (Q (fun i => ((fun i => !₂[↑↑i ^ 3, 0, ↑↑i]) i).ofLp 2 ^ 3) fun i => ((fun i => !₂[↑↑i ^ 3, 0, ↑↑i]) i).ofLp 2) ≠ 0
 · simp [Q,V] <;> norm_num
 --> ⊢ 0 < 100000 - ∑ i, ‖(fun i => !₂[↑↑i ^ 3, 0, ↑↑i]) i‖ ^ 2
 · simp [EuclideanSpace.norm_sq_eq,Fin.sum_univ_succ];/-> ⊢ 1 + 1 + (((1 + 1) ^ 3) ^ 2 + (1 + 1) ^ 2 + (((1 + 1 + 1) ^ 3) ^ 2 + (1 + 1 + 1) ^ 2 + (((1 + 1 + 1 + 1) ^ 3) ^ 2 + (1 + 1 + 1 + 1) ^ 2 + (((1 + 1 + 1 + 1 + 1) ^ 3) ^ 2 + (1 + 1 + 1 + 1 + 1) ^ 2)))) < 100000 -/ norm_num
 --> a t : ℝ  ⊢ HasAxialMomentum 0 fun x => a * ps 2 3 (t • x)
 · intro θ x;simp only [ps,bg _ (ro _)];simp [Q,rotateAboutZ];/-> θ : ℝ;  x : Fin 6 → Space  ⊢ (long) -/ ring
 --> a t : ℝ  ⊢ HasSign (fun r => !₂[r.ofLp 0, -r.ofLp 1, r.ofLp 2]) 1 fun x => a * ps 2 3 (t • x)
 all_goals
  intro x;simp only [ps];rw [bg _ (by intro r;simp [EuclideanSpace.norm_sq_eq,Fin.sum_univ_three]),one_mul]
  all_goals (congr 2 <;> simp [Q,V] <;> ring)
lemma bstates (F:Facts):states.groundEnergy∈Set.Icc (481/175-6*(1.9173:ℝ)) (481/175) := …  -- left out, as it's much like another proof
theorem main : Facts → Claim (-11.5038001) ∧ ¬Claim (11.5038001) := by
 intro F
 --> F : Facts
 obtain ⟨a,b⟩:=bstates F
 --> a : 481 / 175 - 6 * 1.9173 ≤ states.groundEnergy;  b : states.groundEnergy ≤ 481 / 175
 obtain ⟨c,d⟩:=breference F
 --> c : 481 / 175 - 6 * 1.9173 ≤ reference.groundEnergy;  d : reference.groundEnergy ≤ 481 / 175
 unfold Claim quantity
 --> ⊢ -11.5038001 ≤ states.groundEnergy - reference.groundEnergy ∧ ¬11.5038001 ≤ states.groundEnergy - reference.groundEnergy
 constructor <;> linarith
end
```
